# H₈²⁺: excitation energy: bounds proved in Lean

## Problem

I want rigorous lower and upper bounds on an excitation energy, in hartree, of H₈²⁺ as a straight chain of 8 nuclei with neighbours about 5 bohr apart. It is the lowest energy among states with the symmetry ⁵Πg (total spin 2, orbital angular momentum ±1 about the axis, even under inversion), minus the lowest among states with the symmetry ⁵Σg⁺ (total spin 2, orbital angular momentum 0 about the axis, even under reflection in a plane that contains the axis, even under inversion). The Hamiltonian is the nonrelativistic Coulomb one, with fixed point nuclei, and the energy includes their repulsion. The Lean file below gives their positions in bohr.

## Result

The exact value is between -16.7281 and 16.72811.

## The claim in Lean 4

```lean
import Mathlib

open MeasureTheory

abbrev Space := EuclideanSpace ℝ (Fin 3)

/-- `N` quantum particles: their masses, their potential energy, and a condition on their wave function. -/
structure Particles (N : ℕ) where
  mass : Fin N → ℝ
  potential : (Fin N → Space) → ℝ
  Allowed : ((Fin N → Space) → ℝ) → Prop

def Particles.IsState {N : ℕ} (S : Particles N) (ψ : (Fin N → Space) → ℝ) : Prop :=
  ContDiff ℝ (⊤ : ℕ∞) ψ ∧ HasCompactSupport ψ ∧ S.Allowed ψ ∧ ∫ x, ψ x ^ 2 = 1

noncomputable def kinetic {N : ℕ} (mass : Fin N → ℝ) (ψ : (Fin N → Space) → ℝ)
    (x : Fin N → Space) : ℝ :=
  ∑ i, ∑ k, fderiv ℝ ψ x (Pi.single i (EuclideanSpace.single k 1)) ^ 2 / (2 * mass i)

noncomputable def Particles.energy {N : ℕ} (S : Particles N) (ψ : (Fin N → Space) → ℝ) : ℝ :=
  ∫ x, (kinetic S.mass ψ x + S.potential x * ψ x ^ 2)

noncomputable def Particles.groundEnergy {N : ℕ} (S : Particles N) : ℝ :=
  sInf (S.energy '' {ψ | S.IsState ψ})

/-- The Pauli principle for electrons, of which the first `up` have spin up and the rest spin down. -/
def Pauli {N : ℕ} (up : ℕ) (ψ : (Fin N → Space) → ℝ) : Prop :=
  ∀ i j : Fin N, i ≠ j → (i.val < up ↔ j.val < up) → ∀ x, ψ (x ∘ Equiv.swap i j) = -ψ x

/-- The Coulomb energy of electrons at `x`, among nuclei given as (charge, position). -/
noncomputable def coulomb {N : ℕ} (nuclei : List (ℝ × Space)) (x : Fin N → Space) : ℝ :=
  ∑ i, ((∑ j ∈ Finset.Iio i, 1 / ‖x i - x j‖) - (nuclei.map fun n => n.1 / ‖x i - n.2‖).sum)

/-- The Coulomb repulsion of the nuclei, with each pair counted once. -/
noncomputable def nuclearRepulsion : List (ℝ × Space) → ℝ
  | [] => 0
  | n :: rest => (rest.map fun m => n.1 * m.1 / ‖n.2 - m.2‖).sum + nuclearRepulsion rest

/-- `N` electrons, `up` of them with spin up, among fixed nuclei. -/
noncomputable def molecule (N up : ℕ) (nuclei : List (ℝ × Space)) : Particles N where
  mass _ := 1
  potential x := coulomb nuclei x + nuclearRepulsion nuclei
  Allowed := Pauli up

/-- The same particles, with a further condition on their wave function. -/
def Particles.restrict {N : ℕ} (S : Particles N) (P : ((Fin N → Space) → ℝ) → Prop) : Particles N :=
  { S with Allowed := fun ψ => S.Allowed ψ ∧ P ψ }

/-- The same particles, with `V` added to their potential energy. -/
def Particles.perturb {N : ℕ} (S : Particles N) (V : (Fin N → Space) → ℝ) : Particles N :=
  { S with potential := fun x => S.potential x + V x }

/-- The energy levels, by the min-max principle. They are counted from 0, with multiplicity. -/
noncomputable def Particles.level {N : ℕ} (S : Particles N) (k : ℕ) : ℝ :=
  sInf {E | ∃ ψ : Fin (k + 1) → (Fin N → Space) → ℝ, ∀ c : Fin (k + 1) → ℝ, ∑ a, c a ^ 2 = 1 →
    S.IsState (∑ a, c a • ψ a) ∧ S.energy (∑ a, c a • ψ a) ≤ E}

noncomputable def mean {N : ℕ} (f ψ : (Fin N → Space) → ℝ) : ℝ :=
  ∫ x, f x * ψ x ^ 2

/-- The value of `A` in the ground state, or its least value if there are several: the lower limit of
`A ψ` as the energy of `ψ` tends to the lowest. -/
noncomputable def Particles.groundValue {N : ℕ} (S : Particles N) (A : ((Fin N → Space) → ℝ) → ℝ) : ℝ :=
  sSup {a | ∃ ε > 0, ∀ ψ, S.IsState ψ → S.energy ψ ≤ S.groundEnergy + ε → a ≤ A ψ}

/-- Fock's condition that the spin can't be raised. With `Pauli up`, it makes the total spin exactly `up - N / 2`. -/
def PureSpin {N : ℕ} (up : ℕ) (ψ : (Fin N → Space) → ℝ) : Prop :=
  ∀ j : Fin N, up ≤ j.val → ∀ x, ψ x = ∑ i : Fin N with i.val < up, ψ (x ∘ Equiv.swap i j)

/-- Applying `g` to all the positions at once multiplies `ψ` by `s`. -/
def HasSign {N : ℕ} (g : Space → Space) (s : ℝ) (ψ : (Fin N → Space) → ℝ) : Prop :=
  ∀ x, ψ (g ∘ x) = s * ψ x

noncomputable def rotateAboutZ (θ : ℝ) (r : Space) : Space :=
  !₂[Real.cos θ * r 0 - Real.sin θ * r 1, Real.sin θ * r 0 + Real.cos θ * r 1, r 2]

/-- `ψ` combines only the total orbital angular momenta `m` and `-m` about the z axis. -/
def HasAxialMomentum {N : ℕ} (m : ℕ) (ψ : (Fin N → Space) → ℝ) : Prop :=
  ∀ θ x, ψ (rotateAboutZ θ ∘ x) + ψ (rotateAboutZ (-θ) ∘ x) = 2 * Real.cos (m * θ) * ψ x

noncomputable def nuclei : List (ℝ × Space) :=
  [(1, !₂[0, 0, -17.5]), (1, !₂[0, 0, -12.5]), (1, !₂[0, 0, -7.5]),
   (1, !₂[0, 0, -2.5]), (1, !₂[0, 0, 2.5]), (1, !₂[0, 0, 7.5]),
   (1, !₂[0, 0, 12.5]), (1, !₂[0, 0, 17.5])]

noncomputable def reference : Particles 6 :=
  (molecule 6 5 nuclei).restrict fun ψ =>
    PureSpin 5 ψ ∧
    HasAxialMomentum 0 ψ ∧
    HasSign (fun r => !₂[r 0, -r 1, r 2]) 1 ψ ∧
    HasSign (fun r => -r) 1 ψ

noncomputable def states : Particles 6 :=
  (molecule 6 5 nuclei).restrict fun ψ =>
    PureSpin 5 ψ ∧
    HasAxialMomentum 1 ψ ∧
    HasSign (fun r => -r) 1 ψ

noncomputable def quantity : ℝ :=
  states.groundEnergy - reference.groundEnergy

def Claim (bound : ℝ) : Prop :=
  bound ≤ quantity
```

## Numerical facts

These assertions were checked in ball arithmetic. The proof assumes them, as the proposition `Facts` about exact real numbers, with their definitions in the namespace `Numerics`. A body of `...` stands for an array in the certificate.

```python
def t(r: Real, z: Real, a: Real) -> Real:
    return r/sqrt(r**2+max(0,abs(z-a)-0.02)**2)
def v(r: Real, z: Real) -> Real:
    return sum(t(r,z,5*real(a)-17.5) for a in range(8))
assert all(v((real(i)+1)/2000,real(j)/50-18) <= 1.0005+0.786*(real(i)/2000) for i in range(34001) for j in range(1801))
```

## Proof

Comments that start with `-->` or `/->` are Lean's own output: what is new in the first goal and its hypotheses before the next tactic, apart from very long entries. In them, … is a subterm that hasn't changed since that goal or hypothesis was last shown.

```lean
noncomputable section
abbrev X := Fin 6 → Space
def rr (p:Space) := p 0^2+p 1^2
def W (p:Space) := (nuclei.map fun n => n.1/‖p-n.2‖).sum
lemma W0 (p) : 0≤W p := by simp [W,nuclei]; /-> ⊢ 0 ≤ ‖p - !₂[0, 0, -17.5]‖⁻¹ + (‖p - !₂[0, 0, -12.5]‖⁻¹ + (‖p - !₂[0, 0, -7.5]‖⁻¹ + (‖p - !₂[0, 0, -2.5]‖⁻¹ + (‖p - !₂[0, 0, 2.5]‖⁻¹ + (‖p - !₂[0, 0, 7.5]‖⁻¹ + (‖p - !₂[0, 0, 12.5]‖⁻¹ + ‖p - !₂[0, 0, 17.5]‖⁻¹)))))) -/ positivity
lemma grid (F:Facts) (r z:ℝ) (h:0<r) : ∑ a∈Finset.range 8, r/√(r^2+(z-(5*(a:ℝ)-17.5))^2) ≤ 1.0005+0.786*r := by
 by_cases b:17≤r
 --> b : 17 ≤ r
 · refine (Finset.sum_le_sum (g:=fun _=>(1:ℝ)) fun a _=>?_).trans (by simp;/-> ⊢ 8 ≤ 1.0005 + 0.786 * r -/ linarith)
   --> a : ℕ;  x✝ : a ∈ Finset.range 8  ⊢ r / √(r ^ 2 + (z - (5 * ↑a - 17.5)) ^ 2) ≤ 1
   exact div_le_one_of_le₀ (Real.le_sqrt_of_sq_le (le_add_of_nonneg_right (sq_nonneg _))) (by positivity)
 --> b : ¬17 ≤ r
 obtain ⟨w,l,u,H⟩ : ∃w:ℝ, -18≤w ∧ w≤18 ∧ ∀a:ℝ, -18≤a → a≤18 → |w-a|≤|z-a| :=
  ⟨max (-18) (min 18 z),by grind,by grind,by grind⟩
 have a1:=Nat.floor_le (a:=r*2000) (by linarith)
 --> a1 : ↑⌊r * 2000⌋₊ ≤ r * 2000
 have a2:=Nat.lt_floor_add_one (r*2000)
 --> a2 : r * 2000 < ↑⌊r * 2000⌋₊ + 1
 have b1:=Nat.floor_le (a:=(w+18)*50) (by linarith)
 --> b1 : ↑⌊(w + 18) * 50⌋₊ ≤ (w + 18) * 50
 have b2:=Nat.lt_floor_add_one ((w+18)*50)
 --> b2 : (w + 18) * 50 < ↑⌊(w + 18) * 50⌋₊ + 1
 generalize ⌊r*2000⌋₊=i at *
 --> i : ℕ;  a1 : ↑i ≤ r * 2000;  a2 : r * 2000 < ↑i + 1
 generalize ⌊(w+18)*50⌋₊=j at *
 --> j : ℕ;  b1 : ↑j ≤ (w + 18) * 50;  b2 : (w + 18) * 50 < ↑j + 1
 have hi:i<34001 := by rify;/-> ⊢ ↑i < 34001 -/ linarith
 have hj:j<1801 := by rify;/-> ⊢ ↑j < 1801 -/ linarith
 have f:Numerics.v ((i+1)/2000) (j/50-18) ≤ 1.0005+0.786*((i:ℝ)/2000) := by
  rcases F with ⟨F⟩
  --> F : ∀ i < 34001, ∀ j < 1801, Numerics.v ((↑i + 1) / 2000) (↑j / 50 - 18) ≤ 1.0005 + 0.786 * (↑i / 2000)
  --> right✝ : True
  apply F <;> first | assumption | simpa
 refine le_trans ?_ (f.trans (by linarith))
 --> ⊢ ∑ a ∈ Finset.range 8, r / √(r ^ 2 + (z - (5 * ↑a - 17.5)) ^ 2) ≤ Numerics.v ((↑i + 1) / 2000) (↑j / 50 - 18)
 refine Finset.sum_le_sum fun a ha=>?_
 --> a : ℕ;  ha : a ∈ Finset.range 8
 --> ⊢ r / √(r ^ 2 + (z - (5 * ↑a - 17.5)) ^ 2) ≤ Numerics.t ((↑i + 1) / 2000) (↑j / 50 - 18) (5 * ↑a - 17.5)
 have a7:(a:ℝ)≤7 := by norm_cast;/-> ⊢ a ≤ 7 -/ grind
 have a0:(0:ℝ)≤a := by positivity
 have k:=H (5*a-17.5) (by linarith) (by linarith)
 --> k : |w - (5 * ↑a - 17.5)| ≤ |z - (5 * ↑a - 17.5)|
 unfold Numerics.t
 --> ⊢ … ≤ (↑i + 1) / 2000 / √(((↑i + 1) / 2000) ^ 2 + max 0 (|↑j / 50 - 18 - (5 * ↑a - 17.5)| - 2e-2) ^ 2)
 generalize 5*(a:ℝ)-17.5=c at *
 --> c : ℝ;  k : |w - c| ≤ |z - c|
 --> ⊢ r / √(r ^ 2 + (z - c) ^ 2) ≤ (↑i + 1) / 2000 / √(((↑i + 1) / 2000) ^ 2 + max 0 (|↑j / 50 - 18 - c| - 2e-2) ^ 2)
 have d:max 0 (|(j:ℝ)/50-18-c|-0.02)≤|z-c| := by
  have:=abs_sub_le ((j:ℝ)/50-18) w c
  --> this : |↑j / 50 - 18 - c| ≤ |↑j / 50 - 18 - w| + |w - c|
  have: |(j:ℝ)/50-18-w|≤0.02 := abs_le.2 ⟨by linarith,by linarith⟩
  exact max_le (abs_nonneg _) (by linarith)
 have e:r≤(i+1)/2000 := by linarith
 have:=pow_le_pow_left₀ (by positivity) (mul_le_mul d e h.le (abs_nonneg _)) 2
 --> this : (max 0 (|↑j / 50 - 18 - c| - 2e-2) * r) ^ 2 ≤ (|z - c| * ((↑i + 1) / 2000)) ^ 2
 rw [mul_pow,mul_pow,sq_abs] at this
 --> this : max 0 (|↑j / 50 - 18 - c| - 2e-2) ^ 2 * r ^ 2 ≤ (z - c) ^ 2 * ((↑i + 1) / 2000) ^ 2
 apply le_of_sq_le_sq _ (by positivity)
 --> ⊢ (r / √(r ^ 2 + (z - c) ^ 2)) ^ 2 ≤ ((↑i + 1) / 2000 / …) ^ 2
 rw [div_pow,div_pow _ (√_),Real.sq_sqrt (by positivity),Real.sq_sqrt (by positivity),div_le_div_iff₀ (by positivity) (by positivity)]
 --> ⊢ r ^ 2 * … ≤ ((↑i + 1) / 2000) ^ 2 * (r ^ 2 + (z - c) ^ 2)
 linarith
lemma Wle (F:Facts) (p) (h:0<rr p) : W p≤1.0005/√(rr p)+0.786 := by
 have s:=Real.sqrt_pos.2 h
 --> s : 0 < √(rr p)
 have g:=grid F _ (p 2) s
 --> g : ∑ a ∈ Finset.range 8, √(rr p) / √(√(rr p) ^ 2 + (p.ofLp 2 - (5 * ↑a - 17.5)) ^ 2) ≤ 1.0005 + 0.786 * √(rr p)
 rw [Real.sq_sqrt h.le] at g
 --> g : ∑ a ∈ Finset.range 8, √(rr p) / √(rr p + (p.ofLp 2 - (5 * ↑a - 17.5)) ^ 2) ≤ 1.0005 + 0.786 * √(rr p)
 have e:W p=∑ a∈Finset.range 8,1/√(rr p+(p 2-(5*(a:ℝ)-17.5))^2) := by
  simp [W,nuclei,EuclideanSpace.norm_eq,Fin.sum_univ_three,Finset.sum_range_succ,rr]
  norm_num [add_assoc]
 apply le_of_mul_le_mul_left _ s
 --> ⊢ √(rr p) * W p ≤ √(rr p) * (1.0005 / √(rr p) + 0.786)
 rw [e,Finset.mul_sum,mul_add,mul_div_cancel₀ _ s.ne']
 --> ⊢ ∑ i ∈ Finset.range 8, √(rr p) * (1 / √(rr p + (p.ofLp 2 - (5 * ↑i - 17.5)) ^ 2)) ≤ 1.0005 + √(rr p) * 0.786
 simp only [mul_one_div];/-> ⊢ ∑ x ∈ Finset.range 8, √(rr p) / √(rr p + (p.ofLp 2 - (5 * ↑x - 17.5)) ^ 2) ≤ 1.0005 + √(rr p) * 0.786 -/ linarith
def ev (i:Fin 6) (k:Fin 3):X := Pi.single i (EuclideanSpace.single k 1)
structure G (f:X→ℝ):Prop where
 d:ContDiff ℝ (⊤:ℕ∞) f
 c:HasCompactSupport f
 n:∫x,f x^2=1
section
variable {f:X→ℝ} (g:G f)
include g
lemma G.I {u:X→ℝ} (c:Continuous u) (h:∀x,f x=0 → u x=0):Integrable u :=
 c.integrable_of_hasCompactSupport (g.c.mono fun x=>mt (h x))
lemma G.S:Integrable fun x=>f x^2 := g.I (g.d.continuous.pow 2) (by simp)
lemma G.C (v):Continuous fun x=>fderiv ℝ f x v := (g.d.continuous_fderiv (by simp)).clm_apply continuous_const
lemma G.D (v):Integrable fun x=>fderiv ℝ f x v^2 :=
 (show Continuous (fun x=>fderiv ℝ f x v^2) from (g.C v).pow 2).integrable_of_hasCompactSupport ((g.c.fderiv_apply ℝ v).mono (by intro x;/-> x : X  ⊢ (x ∈ Function.support fun x => (fderiv ℝ f x) v ^ 2) → x ∈ Function.support fun x => (fderiv ℝ f x) v -/ simp))
lemma G.K:Integrable (kinetic (fun _=>1) f) :=
 integrable_finset_sum _ fun _ _=>integrable_finset_sum _ fun _ _=>(g.D _).div_const _
lemma G.part (e:ℝ) (he:0<e) (i k) (hk:k=0∨k=1): ∃u:X→ℝ,Integrable u ∧ ∫x,u x=0 ∧ ∀x,
 (1.0005*(1-(x i k/√(rr (x i)+e))^2)/√(rr (x i)+e)-2.0020005*(x i k/√(rr (x i)+e))^2)*f x^2 ≤ fderiv ℝ f x (ev i k)^2/2+u x := by
 have p (x:X):0<rr (x i)+e := by unfold rr;/-> ⊢ 0 < (x i).ofLp 0 ^ 2 + (x i).ofLp 1 ^ 2 + e -/ positivity
 have q (x:X):=(Real.sqrt_pos.2 (p x)).ne'
 --> q : ∀ (x : X), √(rr (x i) + e) ≠ 0
 let w:X→ℝ:=fun x=>x i k/√(rr (x i)+e)*f x^2
 have d:ContDiff ℝ (⊤:ℕ∞) w := (ContDiff.div (by fun_prop) (ContDiff.sqrt (by unfold rr;fun_prop) fun x=>(p x).ne') q).mul (g.d.pow 2)
 have c:HasCompactSupport w := g.c.mono fun x=>mt (by intro h;/-> x : X;  h : f x = 0  ⊢ w x = 0 -/ simp [w,h])
 have dd:=d.differentiable (by simp)
 --> dd : Differentiable ℝ w
 have I:Integrable fun x=>fderiv ℝ w x (ev i k) := ((d.continuous_fderiv (by simp)).clm_apply continuous_const).integrable_of_hasCompactSupport (c.fderiv_apply ℝ _)
 refine ⟨_,I.const_mul 1.0005,?_,fun x=>?_⟩
 --> ⊢ ∫ (x : X), 1.0005 * (fderiv ℝ w x) (ev i k) = 0
 · have:=integral_mul_fderiv_eq_neg_fderiv_mul_of_integrable (μ:=volume) (f:=fun _:X=>(1.0005:ℝ)) (g:=w) (v:=ev i k) (by simp) (I.const_mul _) ((d.continuous.integrable_of_hasCompactSupport c).const_mul _) (by intros;fun_prop) (fun x _=>dd x)
   --> this : ∫ (x : X), 1.0005 * (fderiv ℝ w x) (ev i k) = -∫ (x : X), (fderiv ℝ (fun x => 1.0005) x) (ev i k) * w x
   simpa using this
 --> x : X  ⊢ … ≤ (fderiv ℝ f x) (ev i k) ^ 2 / 2 + 1.0005 * (fderiv ℝ w x) (ev i k)
 have a:HasDerivAt (fun t:ℝ=>f (x+t•ev i k)) _ 0:=(g.d.differentiable (by simp) x).hasFDerivAt.hasLineDerivAt (ev i k)
 --> a : HasDerivAt (fun t => f (x + t • ev i k)) ((fderiv ℝ f x) (ev i k)) 0
 have b:HasDerivAt (fun t:ℝ=>w (x+t•ev i k)) _ 0:=(dd x).hasFDerivAt.hasLineDerivAt (ev i k)
 --> b : HasDerivAt (fun t => w (x + t • ev i k)) ((fderiv ℝ w x) (ev i k)) 0
 have l:=(hasDerivAt_id' (0:ℝ)).const_add (x i k)
 --> l : HasDerivAt (fun x_1 => (x i).ofLp k + x_1) 1 0
 have m:=(l.fun_div ((((l.fun_pow 2).sub_const (x i k^2)).const_add (rr (x i)+e)).sqrt (by simpa using (p x).ne')) (by simpa using q x)).fun_mul (a.fun_pow 2)
 have E:=b.unique (m.congr_of_eventuallyEq (.of_forall fun t=>by
  --> t : ℝ
  --> ⊢ (fun t => w (x + t • ev i k)) t = (fun i_1 => ((x i).ofLp k + i_1) / √(rr (x i) + e + (((x i).ofLp k + i_1) ^ 2 - (x i).ofLp k ^ 2)) * f (x + i_1 • ev i k) ^ 2) t
  have:rr ((x+t•ev i k) i)+e=rr (x i)+e+((x i k+t)^2-x i k^2) := by
   rcases hk with rfl|rfl <;> simp [rr,ev] <;> ring
  simp only [w,this];/-> ⊢ ((x + t • ev i k) i).ofLp k / √(rr (x i) + e + (((x i).ofLp k + t) ^ 2 - (x i).ofLp k ^ 2)) * f (x + t • ev i k) ^ 2 = ((x i).ofLp k + t) / √(rr (x i) + e + (((x i).ofLp k + t) ^ 2 - (x i).ofLp k ^ 2)) * f (x + t • ev i k) ^ 2 -/ simp [ev]))
 simp only [E,add_zero,sub_self,zero_smul]
 --> ⊢ … ≤ (fderiv ℝ f x) (ev i k) ^ 2 / 2 + 1.0005 * ((1 * √(rr (x i) + e) - (x i).ofLp k * (↑2 * (x i).ofLp k ^ (2 - 1) * 1 / (2 * √(rr (x i) + e)))) / √(rr (x i) + e) ^ 2 * f x ^ 2 + (x i).ofLp k / √(rr (x i) + e) * (↑2 * f x ^ (2 - 1) * (fderiv ℝ f x) (ev i k)))
 have s0:=q x
 --> s0 : √(rr (x i) + e) ≠ 0
 generalize √(rr (x i)+e)=s at s0 ⊢
 --> s : ℝ;  s0 : s ≠ 0
 --> ⊢ (1.0005 * (1 - ((x i).ofLp k / s) ^ 2) / s - 2.0020005 * ((x i).ofLp k / s) ^ 2) * f x ^ 2 ≤ (fderiv ℝ f x) (ev i k) ^ 2 / 2 + 1.0005 * ((1 * s - (x i).ofLp k * (↑2 * (x i).ofLp k ^ (2 - 1) * 1 / (2 * s))) / s ^ 2 * f x ^ 2 + (x i).ofLp k / s * …)
 rw [←sub_nonneg]
 --> ⊢ 0 ≤ … - (1.0005 * (1 - ((x i).ofLp k / s) ^ 2) / s - 2.0020005 * ((x i).ofLp k / s) ^ 2) * f x ^ 2
 refine le_of_le_of_eq (b:=(fderiv ℝ f x (ev i k)+2.001*x i k/s*f x)^2/2) (by positivity) ?_
 --> ⊢ ((fderiv ℝ f x) (ev i k) + 2.001 * (x i).ofLp k / s * f x) ^ 2 / 2 = …
 norm_num;field_simp;/-> ⊢ s * ((fderiv ℝ f x) (ev i k) * 1000 * s + 2001 * (x i).ofLp k * f x) ^ 2 * 2000 * 2000000 = 1000 ^ 2 * (((fderiv ℝ f x) (ev i k) ^ 2 * s ^ 3 * 2000 + 2001 * f x * 2 * (f x * (s ^ 2 - (x i).ofLp k ^ 2) + (fderiv ℝ f x) (ev i k) * (x i).ofLp k * s ^ 2 * 2)) * 2000000 - f x ^ 2 * 2 * (2001 * (s ^ 2 - (x i).ofLp k ^ 2) * 2000000 - (x i).ofLp k ^ 2 * s * 2000 * 4004001)) -/ ring
def R (e:ℝ) (x:X):=∑i,(1.0005/√(rr (x i)+e)+0.786)
lemma G.reg (e:ℝ) (he:0<e): ∫⁻x,ENNReal.ofReal (R e x*f x^2) ≤ .ofReal ((∫x,kinetic (fun _=>1) f x)+16.7281) := by
 choose u U u0 hu using fun i=>g.part e he i 0 (by simp)
 --> u : Fin 6 → X → ℝ;  U : ∀ (i : Fin 6), Integrable (u i) volume
 --> u0 : ∀ (i : Fin 6), ∫ (x : X), u i x = 0
 --> hu : ∀ (i : Fin 6) (x : X), (1.0005 * (1 - ((x i).ofLp 0 / √(rr (x i) + e)) ^ 2) / √(rr (x i) + e) - 2.0020005 * ((x i).ofLp 0 / √(rr (x i) + e)) ^ 2) * f x ^ 2 ≤ (fderiv ℝ f x) (ev i 0) ^ 2 / 2 + u i x
 choose v V v0 hv using fun i=>g.part e he i 1 (by simp)
 --> v : Fin 6 → X → ℝ;  V : ∀ (i : Fin 6), Integrable (v i) volume
 --> v0 : ∀ (i : Fin 6), ∫ (x : X), v i x = 0
 --> hv : ∀ (i : Fin 6) (x : X), (1.0005 * (1 - ((x i).ofLp 1 / √(rr (x i) + e)) ^ 2) / √(rr (x i) + e) - 2.0020005 * ((x i).ofLp 1 / √(rr (x i) + e)) ^ 2) * f x ^ 2 ≤ (fderiv ℝ f x) (ev i 1) ^ 2 / 2 + v i x
 have A (i):Integrable fun x=>u i x+v i x := (U i).add (V i)
 have B:=integrable_finset_sum Finset.univ fun i _=>A i
 --> B : Integrable (fun a => ∑ i, (u i a + v i a)) volume
 have C:=g.K.fun_add (g.S.const_mul 16.7281)
 --> C : Integrable (fun i => kinetic (fun x => 1) f i + 16.7281 * f i ^ 2) volume
 have H (x):R e x*f x^2≤kinetic (fun _=>1) f x+16.7281*f x^2+∑i,(u i x+v i x) := by
  rw [show 16.7281*f x^2=∑_:Fin 6,16.7281/6*f x^2 by simp;/-> ⊢ 16.7281 * f x ^ 2 = 6 * (16.7281 / 6 * f x ^ 2) -/ ring]
  --> ⊢ R e x * f x ^ 2 ≤ kinetic (fun x => 1) f x + ∑ x_1, 16.7281 / 6 * f x ^ 2 + ∑ i, (u i x + v i x)
  rw [R,kinetic,Finset.sum_mul,←Finset.sum_add_distrib,←Finset.sum_add_distrib]
  --> ⊢ ∑ i, (1.0005 / √(rr (x i) + e) + 0.786) * f x ^ 2 ≤ ∑ x_1, (∑ k, (fderiv ℝ f x) (Pi.single x_1 (EuclideanSpace.single k 1)) ^ 2 / (2 * 1) + 16.7281 / 6 * f x ^ 2 + (u x_1 x + v x_1 x))
  refine Finset.sum_le_sum fun i _=>?_
  --> i : Fin 6;  x✝ : i ∈ Finset.univ
  --> ⊢ … ≤ ∑ k, (fderiv ℝ f x) (Pi.single i (EuclideanSpace.single k 1)) ^ 2 / (2 * 1) + 16.7281 / 6 * f x ^ 2 + (u i x + v i x)
  have p:0<rr (x i)+e := by unfold rr;positivity
  have t:(x i 0/√(rr (x i)+e))^2+(x i 1/√(rr (x i)+e))^2≤1 := by
   rw [div_pow,div_pow,←add_div,Real.sq_sqrt p.le,div_le_one p,rr];/-> ⊢ (x i).ofLp 0 ^ 2 + (x i).ofLp 1 ^ 2 ≤ (x i).ofLp 0 ^ 2 + (x i).ofLp 1 ^ 2 + e -/ linarith
  have t:=mul_le_mul_of_nonneg_right t (show 0≤(1.0005/√(rr (x i)+e)+2.0020005)*f x^2 by positivity)
  --> t : (… + …) * ((1.0005 / √(rr (x i) + e) + 2.0020005) * f x ^ 2) ≤ 1 * ((1.0005 / √(rr (x i) + e) + 2.0020005) * f x ^ 2)
  have a:=hu i x
  --> a : (1.0005 * (1 - ((x i).ofLp 0 / √(rr (x i) + e)) ^ 2) / √(rr (x i) + e) - 2.0020005 * ((x i).ofLp 0 / √(rr (x i) + e)) ^ 2) * f x ^ 2 ≤ (fderiv ℝ f x) (ev i 0) ^ 2 / 2 + u i x
  have b:=hv i x
  --> b : (1.0005 * (1 - ((x i).ofLp 1 / √(rr (x i) + e)) ^ 2) / √(rr (x i) + e) - 2.0020005 * ((x i).ofLp 1 / √(rr (x i) + e)) ^ 2) * f x ^ 2 ≤ (fderiv ℝ f x) (ev i 1) ^ 2 / 2 + v i x
  have c:=sq_nonneg (fderiv ℝ f x (ev i 2))
  --> c : 0 ≤ (fderiv ℝ f x) (ev i 2) ^ 2
  rw [Fin.sum_univ_three]
  --> ⊢ … ≤ (fderiv ℝ f x) (Pi.single i (EuclideanSpace.single 0 1)) ^ 2 / (2 * 1) + (fderiv ℝ f x) (Pi.single i (EuclideanSpace.single 1 1)) ^ 2 / (2 * 1) + (fderiv ℝ f x) (Pi.single i (EuclideanSpace.single 2 1)) ^ 2 / (2 * 1) + 16.7281 / 6 * f x ^ 2 + (u i x + v i x)
  unfold ev at a b c
  --> a : … ≤ (fderiv ℝ f x) (Pi.single i (EuclideanSpace.single 0 1)) ^ 2 / 2 + u i x
  --> b : … ≤ (fderiv ℝ f x) (Pi.single i (EuclideanSpace.single 1 1)) ^ 2 / 2 + v i x
  --> c : 0 ≤ (fderiv ℝ f x) (Pi.single i (EuclideanSpace.single 2 1)) ^ 2
  linear_combination a+b+t+c/2+(16.7281/6-2.7880005)*sq_nonneg (f x)
 --> H : ∀ (x : X), R e x * f x ^ 2 ≤ kinetic (fun x => 1) f x + 16.7281 * f x ^ 2 + ∑ i, (u i x + v i x)
 refine (lintegral_mono fun x=>ENNReal.ofReal_le_ofReal (H x)).trans ?_
 --> ⊢ ∫⁻ (a : X), ENNReal.ofReal (kinetic (fun x => 1) f a + 16.7281 * f a ^ 2 + ∑ i, (u i a + v i a)) ≤ …
 rw [←ofReal_integral_eq_lintegral_ofReal (C.fun_add B) (.of_forall fun x=>le_trans (by simp only [R,Pi.zero_apply];positivity) (H x)),integral_add C B,integral_add g.K (g.S.const_mul _),integral_finset_sum _ fun i _=>A i]
 --> ⊢ ENNReal.ofReal (((∫ (a : Fin 6 → Space), kinetic (fun x => 1) f a) + ∫ (a : Fin 6 → Space), 16.7281 * f a ^ 2) + ∑ i, ∫ (a : X), u i a + v i a) ≤ …
 simp [integral_add (U _) (V _),u0,v0,integral_const_mul,g.n]
lemma G.att (F:Facts):Integrable (fun x=>(∑i,W (x i))*f x^2) ∧ ∫x,(∑i,W (x i))*f x^2≤(∫x,kinetic (fun _=>1) f x)+16.7281 := by
 have z (i):∀ᵐx:X,x i 0≠0 := by
  let L:X→ₗ[ℝ]ℝ:=⟨⟨fun x=>x i 0,by simp⟩,by simp⟩
  have:=Measure.addHaar_submodule volume L.ker (fun h=>by
   --> h : L.ker = ⊤  ⊢ False
   have:ev i 0∈L.ker := by rw [h];/-> ⊢ ev i 0 ∈ ⊤ -/ trivial
   change ev i 0 i 0=0 at this;simp [ev] at this)
  --> this : volume ↑L.ker = 0
  exact measure_eq_zero_iff_ae_notMem.1 this
 have P:0≤ᵐ[volume] fun x:X=>(∑i,W (x i))*f x^2 := .of_forall fun x=>mul_nonneg (Finset.sum_nonneg fun _ _=>W0 _) (sq_nonneg _)
 have c:=g.d.continuous.measurable
 --> c : Measurable f
 have M:Measurable fun x:X=>(∑i,W (x i))*f x^2 := by simp only [W,nuclei,List.map,List.sum_cons,List.sum_nil];/-> ⊢ Measurable fun x => (∑ i, (1 / ‖x i - !₂[0, 0, -17.5]‖ + (1 / ‖x i - !₂[0, 0, -12.5]‖ + (1 / ‖x i - !₂[0, 0, -7.5]‖ + (1 / ‖x i - !₂[0, 0, -2.5]‖ + (1 / ‖x i - !₂[0, 0, 2.5]‖ + (1 / ‖x i - !₂[0, 0, 7.5]‖ + (1 / ‖x i - !₂[0, 0, 12.5]‖ + (1 / ‖x i - !₂[0, 0, 17.5]‖ + 0))))))))) * f x ^ 2 -/ fun_prop
 have H:∫⁻x,ENNReal.ofReal ((∑i,W (x i))*f x^2) ≤ .ofReal ((∫x,kinetic (fun _=>1) f x)+16.7281) := by
  refine le_trans (lintegral_mono_ae ?_) ((lintegral_liminf_le (u:=Filter.atTop) (f:=fun (n:ℕ) x=>ENNReal.ofReal (R (1/(n+1)) x*f x^2)) (by intro n;unfold R rr;fun_prop)).trans (Filter.liminf_le_of_frequently_le' (.of_forall fun n=>g.reg _ (by positivity))))
  --> ⊢ ∀ᵐ (a : X), ENNReal.ofReal ((∑ i, W (a i)) * f a ^ 2) ≤ Filter.liminf (fun i => ENNReal.ofReal (R (1 / (↑i + 1)) a * f a ^ 2)) Filter.atTop
  filter_upwards [ae_all_iff.2 z] with x h
  --> x : X;  h : ∀ (i : Fin 6), (x i).ofLp 0 ≠ 0
  --> ⊢ ENNReal.ofReal ((∑ i, W (x i)) * f x ^ 2) ≤ Filter.liminf (fun i => ENNReal.ofReal (R (1 / (↑i + 1)) x * f x ^ 2)) Filter.atTop
  have p (i):0<rr (x i) := by have:=h i;unfold rr;/-> this : (x i).ofLp 0 ≠ 0  ⊢ 0 < (x i).ofLp 0 ^ 2 + (x i).ofLp 1 ^ 2 -/ positivity
  have T:ContinuousAt (fun e=>R e x) 0 := tendsto_finset_sum _ fun i _=>
   (tendsto_const_nhds.div (Filter.tendsto_id.const_add _).sqrt (by have:=p i;positivity)).add_const _
  refine le_of_le_of_eq ?_ (ENNReal.tendsto_ofReal ((T.tendsto.comp tendsto_one_div_add_atTop_nhds_zero_nat).mul_const (f x^2))).liminf_eq.symm
  --> ⊢ ENNReal.ofReal ((∑ i, W (x i)) * f x ^ 2) ≤ ENNReal.ofReal (R 0 x * f x ^ 2)
  unfold R;gcongr with i
  --> i : Fin 6;  a✝ : i ∈ Finset.univ  ⊢ W (x i) ≤ 1.0005 / √(rr (x i) + 0) + 0.786
  simpa using Wle F _ (p i)
 --> H : ∫⁻ (x : X), ENNReal.ofReal ((∑ i, W (x i)) * f x ^ 2) ≤ ENNReal.ofReal ((∫ (x : Fin 6 → Space), kinetic (fun x => 1) f x) + 16.7281)
 refine ⟨⟨M.aestronglyMeasurable,(hasFiniteIntegral_iff_ofReal P).2 (H.trans_lt ENNReal.ofReal_lt_top)⟩,?_⟩
 --> ⊢ ∫ (x : X), (∑ i, W (x i)) * f x ^ 2 ≤ (∫ (x : Fin 6 → Space), kinetic (fun x => 1) f x) + 16.7281
 rw [integral_eq_lintegral_of_nonneg_ae P M.aestronglyMeasurable]
 --> ⊢ (∫⁻ (a : X), ENNReal.ofReal ((∑ i, W (a i)) * f a ^ 2)).toReal ≤ …
 exact ENNReal.toReal_le_of_le_ofReal (by unfold kinetic;positivity) H
end
def ee (x:X):=∑i,∑j∈Finset.Iio i,1/‖x i-x j‖
def den (f:X→ℝ) (x:X):=kinetic (fun _=>1) f x+481/175*f x^2-(∑i,W (x i))*f x^2
lemma en (P f):((molecule 6 5 nuclei).restrict P).energy f=∫x,den f x+ee x*f x^2 := by
 have:nuclearRepulsion nuclei=481/175 := by
  simp [nuclearRepulsion,nuclei,EuclideanSpace.norm_eq,Fin.sum_univ_three,Real.sqrt_sq_eq_abs];norm_num
 simp only [Particles.energy,Particles.restrict,molecule,this,coulomb,den,ee,W,Finset.sum_sub_distrib]
 --> ⊢ ∫ (x : Fin 6 → Space), kinetic (fun x => 1) f x + (∑ x_1, ∑ j < x_1, 1 / ‖x x_1 - x j‖ - ∑ x_1, (List.map (fun n => n.1 / ‖x x_1 - n.2‖) nuclei).sum + 481 / 175) * f x ^ 2 = ∫ (x : X), kinetic (fun x => 1) f x + 481 / 175 * f x ^ 2 - (∑ i, (List.map (fun n => n.1 / ‖x i - n.2‖) nuclei).sum) * f x ^ 2 + (∑ i, ∑ j < i, 1 / ‖x i - x j‖) * f x ^ 2
 congr 1;ext x;/-> x : Fin 6 → Space  ⊢ kinetic (fun x => 1) f x + (∑ x_1, ∑ j < x_1, 1 / ‖x x_1 - x j‖ - ∑ x_1, (List.map (fun n => n.1 / ‖x x_1 - n.2‖) nuclei).sum + 481 / 175) * f x ^ 2 = kinetic (fun x => 1) f x + 481 / 175 * f x ^ 2 - (∑ i, (List.map (fun n => n.1 / ‖x i - n.2‖) nuclei).sum) * f x ^ 2 + (∑ i, ∑ j < i, 1 / ‖x i - x j‖) * f x ^ 2 -/ ring
lemma G.de {f} (g:G f) (F:Facts):Integrable (den f) ∧ 481/175-16.7281≤(∫x,den f x) ∧ (∫x,den f x)≤(∫x,kinetic (fun _=>1) f x)+481/175 := by
 obtain ⟨a,b⟩:=g.att F
 --> a : Integrable (fun x => (∑ i, W (x i)) * f x ^ 2) volume
 --> b : ∫ (x : X), (∑ i, W (x i)) * f x ^ 2 ≤ (∫ (x : Fin 6 → Space), kinetic (fun x => 1) f x) + 16.7281
 have c:=g.K.fun_add (g.S.const_mul (481/175))
 --> c : Integrable (fun i => kinetic (fun x => 1) f i + 481 / 175 * f i ^ 2) volume
 have:0≤∫x:X,(∑i,W (x i))*f x^2 := integral_nonneg fun x=>mul_nonneg (Finset.sum_nonneg fun _ _=>W0 _) (sq_nonneg _)
 refine ⟨c.sub a,?_⟩
 --> ⊢ 481 / 175 - 16.7281 ≤ ∫ (x : X), den f x ∧ ∫ (x : X), den f x ≤ (∫ (x : Fin 6 → Space), kinetic (fun x => 1) f x) + 481 / 175
 unfold den
 --> ⊢ 481 / 175 - 16.7281 ≤ ∫ (x : X), kinetic (fun x => 1) f x + 481 / 175 * f x ^ 2 - (∑ i, W (x i)) * f x ^ 2 ∧ ∫ (x : X), kinetic (fun x => 1) f x + 481 / 175 * f x ^ 2 - (∑ i, W (x i)) * f x ^ 2 ≤ …
 rw [integral_sub c a,integral_add g.K (g.S.const_mul _),integral_const_mul,g.n]
 --> ⊢ 481 / 175 - 16.7281 ≤ (∫ (a : Fin 6 → Space), kinetic (fun x => 1) f a) + 481 / 175 * 1 - ∫ (a : Fin 6 → Space), (∑ i, W (a i)) * f a ^ 2 ∧ (∫ (a : Fin 6 → Space), kinetic (fun x => 1) f a) + 481 / 175 * 1 - ∫ (a : Fin 6 → Space), (∑ i, W (a i)) * f a ^ 2 ≤ …
 constructor <;> linarith
lemma bd (F:Facts) (S:Particles 6) (E:∀f,S.energy f=∫x,den f x+ee x*f x^2)
 (A:∀f (c t:ℝ),S.Allowed f → S.Allowed fun x=>c*f (t•x)):481/175-16.7281≤S.groundEnergy ∧ S.groundEnergy≤481/175 := by
 have gg {f} (h:S.IsState f):G f:=⟨h.1,h.2.1,h.2.2.2⟩
 have B {f} (h:S.IsState f):481/175-16.7281≤S.energy f ∧ S.energy f≤(∫x,kinetic (fun _=>1) f x)+(∫x,ee x*f x^2)+481/175 := by
  obtain ⟨a,b,c⟩:=(gg h).de F
  --> a : Integrable (den f) volume;  b : 481 / 175 - 16.7281 ≤ ∫ (x : X), den f x
  --> c : ∫ (x : X), den f x ≤ (∫ (x : Fin 6 → Space), kinetic (fun x => 1) f x) + 481 / 175
  have:0≤∫x,ee x*f x^2 := by unfold ee;/-> ⊢ 0 ≤ ∫ (x : X), (∑ i, ∑ j < i, 1 / ‖x i - x j‖) * f x ^ 2 -/ positivity
  have:0≤∫x,kinetic (fun _=>1) f x := by unfold kinetic;/-> ⊢ 0 ≤ ∫ (x : Fin 6 → Space), ∑ i, ∑ k, (fderiv ℝ f x) (Pi.single i (EuclideanSpace.single k 1)) ^ 2 / (2 * (fun x => 1) i) -/ positivity
  --> this : 0 ≤ ∫ (x : Fin 6 → Space), kinetic (fun x => 1) f x
  rw [E]
  --> ⊢ 481 / 175 - 16.7281 ≤ ∫ (x : X), den f x + ee x * f x ^ 2 ∧ ∫ (x : X), den f x + ee x * f x ^ 2 ≤ …
  by_cases i:Integrable fun x=>ee x*f x^2
  --> i : Integrable (fun x => ee x * f x ^ 2) volume
  · rw [integral_add a i];/-> ⊢ 481 / 175 - 16.7281 ≤ (∫ (a : X), den f a) + ∫ (a : X), ee a * f a ^ 2 ∧ (∫ (a : X), den f a) + ∫ (a : X), ee a * f a ^ 2 ≤ … -/ constructor <;> linarith
  --> i : ¬Integrable (fun x => ee x * f x ^ 2) volume
  · rw [integral_undef (f:=fun x=>den f x+ee x*f x^2) (mt (integrable_add_iff_integrable_right' a).1 i)];/-> ⊢ 481 / 175 - 16.7281 ≤ 0 ∧ 0 ≤ … -/ constructor <;> linarith
 --> B : ∀ {f : (Fin 6 → Space) → ℝ}, S.IsState f → 481 / 175 - 16.7281 ≤ S.energy f ∧ S.energy f ≤ ((∫ (x : Fin 6 → Space), kinetic (fun x => 1) f x) + ∫ (x : X), ee x * f x ^ 2) + 481 / 175
 have L:∀e∈S.energy '' {f|S.IsState f},481/175-16.7281≤e := by rintro _ ⟨f,h,rfl⟩;/-> f : (Fin 6 → Space) → ℝ;  h : f ∈ {f | S.IsState f}  ⊢ 481 / 175 - 16.7281 ≤ S.energy f -/ exact (B h).1
 rcases (S.energy '' {f|S.IsState f}).eq_empty_or_nonempty with h|h
 --> h : S.energy '' {f | S.IsState f} = ∅
 · rw [Particles.groundEnergy,h];/-> ⊢ 481 / 175 - 16.7281 ≤ sInf ∅ ∧ sInf ∅ ≤ 481 / 175 -/ norm_num
 --> h : (S.energy '' {f | S.IsState f}).Nonempty
 refine ⟨le_csInf h L,?_⟩
 --> ⊢ S.groundEnergy ≤ 481 / 175
 obtain ⟨_,f,h,-⟩:=h
 --> w✝ : ℝ;  f : (Fin 6 → Space) → ℝ;  h : f ∈ {f | S.IsState f}
 have g:=gg h
 --> g : G f
 let b:ℝ→ℝ:=fun t=>t^2*(∫x,kinetic (fun _=>1) f x)+t*(∫x,ee x*f x^2)+481/175
 have T:=(show Continuous b by fun_prop).tendsto' 0 (481/175) (by simp [b])
 --> T : Filter.Tendsto b (nhds 0) (nhds (481 / 175))
 refine ge_of_tendsto (T.mono_left (nhdsWithin_le_nhds (s:=Set.Ioi 0))) (eventually_nhdsWithin_of_forall fun t (p:0<t)=>?_)
 --> t : ℝ;  p : 0 < t  ⊢ S.groundEnergy ≤ b t
 obtain ⟨c,C⟩:∃c:ℝ,∀u:X→ℝ,∫x,c^2*u (t•x)=∫x,u x := by
  refine ⟨√(t^Module.finrank ℝ X),fun u=>?_⟩
  --> u : X → ℝ  ⊢ ∫ (x : X), √(t ^ Module.finrank ℝ X) ^ 2 * u (t • x) = ∫ (x : X), u x
  rw [integral_const_mul,Measure.integral_comp_smul_of_nonneg volume u t (hR:=p.le),Real.sq_sqrt (by positivity),smul_eq_mul];/-> ⊢ t ^ Module.finrank ℝ X * ((t ^ Module.finrank ℝ X)⁻¹ * ∫ (x : X), u x) = ∫ (x : X), u x -/ field_simp
 have s:S.IsState fun x=>c*f (t•x) := ⟨by have:=g.d;fun_prop,(g.c.comp_smul p.ne').mul_left,A _ _ _ h.2.2.1,by simpa only [mul_pow] using (C _).trans g.n⟩
 refine (csInf_le ⟨_,L⟩ ⟨_,s,rfl⟩).trans ((B s).2.trans_eq ?_)
 --> ⊢ ((∫ (x : Fin 6 → Space), kinetic (fun x => 1) (fun x => c * f (t • x)) x) + ∫ (x : X), ee x * (c * f (t • x)) ^ 2) + 481 / 175 = b t
 simp only [b]
 --> ⊢ … = ((t ^ 2 * ∫ (x : Fin 6 → Space), kinetic (fun x => 1) f x) + t * ∫ (x : X), ee x * f x ^ 2) + 481 / 175
 congr 2 <;> symm <;> rw [←integral_const_mul,←C] <;> congr 1 <;> ext x
 --> x : X
 --> ⊢ c ^ 2 * (t ^ 2 * kinetic (fun x => 1) f (t • x)) = kinetic (fun x => 1) (fun x => c * f (t • x)) x
 · have d:=g.d.differentiable (by simp)
   --> d : Differentiable ℝ f
   unfold kinetic
   --> ⊢ c ^ 2 * (t ^ 2 * ∑ i, ∑ k, (fderiv ℝ f (t • x)) (Pi.single i (EuclideanSpace.single k 1)) ^ 2 / (2 * (fun x => 1) i)) = ∑ i, ∑ k, (fderiv ℝ (fun x => c * f (t • x)) x) (Pi.single i (EuclideanSpace.single k 1)) ^ 2 / (2 * (fun x => 1) i)
   rw [fderiv_const_mul (by fun_prop),fderiv_comp_smul]
   --> ⊢ … = ∑ i, ∑ k, (c • t • fderiv ℝ f (t • x)) … ^ 2 / (2 * (fun x => 1) i)
   simp [Finset.mul_sum,mul_pow,mul_div_assoc]
 --> x : X  ⊢ c ^ 2 * (t * (ee (t • x) * f (t • x) ^ 2)) = ee x * (c * f (t • x)) ^ 2
 · have:ee (t•x)=ee x/t := by
    simp [ee,←smul_sub,norm_smul,abs_of_pos p,div_eq_mul_inv,Finset.sum_mul]
   rw [this];/-> ⊢ c ^ 2 * (t * (ee x / t * f (t • x) ^ 2)) = ee x * (c * f (t • x)) ^ 2 -/ field_simp
section
variable {f:X→ℝ} (c t:ℝ)
lemma s1 (h:Pauli 5 f):Pauli 5 fun x=>c*f (t•x) := fun i j a b x=>
 (congrArg (c*·) (h i j a b (t•x))).trans (mul_neg _ _)
lemma s2 (h:PureSpin 5 f):PureSpin 5 fun x=>c*f (t•x) := fun j a x=>
 (congrArg (c*·) (h j a (t•x))).trans (Finset.mul_sum _ _ _)
lemma s3 {m} (h:HasAxialMomentum m f):HasAxialMomentum m fun x=>c*f (t•x) := by
 intro a x
 --> a : ℝ;  x : Fin 6 → Space
 --> ⊢ (fun x => c * f (t • x)) (rotateAboutZ a ∘ x) + (fun x => c * f (t • x)) (rotateAboutZ (-a) ∘ x) = 2 * Real.cos (↑m * a) * (fun x => c * f (t • x)) x
 have e (a):t•(rotateAboutZ a∘x)=rotateAboutZ a∘(t•x) := by
  ext i k;/-> i : Fin 6;  k : Fin 3  ⊢ ((t • rotateAboutZ a ∘ x) i).ofLp k = ((rotateAboutZ a ∘ (t • x)) i).ofLp k -/ fin_cases k <;> simp [rotateAboutZ] <;> ring
 simp only [e];/-> ⊢ c * f (rotateAboutZ a ∘ (t • x)) + c * f (rotateAboutZ (-a) ∘ (t • x)) = 2 * Real.cos (↑m * a) * (c * f (t • x)) -/ linear_combination c*h a (t•x)
lemma s4 {g} (h:HasSign g 1 f) (e:∀p,t•g p=g (t•p)):HasSign g 1 fun x=>c*f (t•x) := by
 intro x
 --> x : Fin 6 → Space  ⊢ (fun x => c * f (t • x)) (g ∘ x) = 1 * (fun x => c * f (t • x)) x
 have:t•(g∘x)=g∘(t•x):=funext fun i=>e _
 simp only [this,h (t•x),one_mul]
end
theorem main : Facts → Claim (-16.7281) ∧ ¬Claim (16.72811) := by
 intro F
 --> F : Facts
 have a:=bd F states (en _) fun f c t ⟨a,b,d,e⟩=>⟨s1 c t a,s2 c t b,s3 c t d,s4 c t e (by simp)⟩
 --> a : 481 / 175 - 16.7281 ≤ states.groundEnergy ∧ states.groundEnergy ≤ 481 / 175
 have b:=bd F reference (en _) fun f c t ⟨a,b,d,r,e⟩=>⟨s1 c t a,s2 c t b,s3 c t d,s4 c t r (by intro p;ext k;fin_cases k <;> simp),s4 c t e (by simp)⟩
 --> b : 481 / 175 - 16.7281 ≤ reference.groundEnergy ∧ reference.groundEnergy ≤ 481 / 175
 unfold Claim quantity
 --> ⊢ -16.7281 ≤ states.groundEnergy - reference.groundEnergy ∧ ¬16.72811 ≤ states.groundEnergy - reference.groundEnergy
 constructor <;> linarith [a.1,a.2,b.1,b.2]
end
```
